# Ionisation energy of SiN¹³⁺: bounds proved in Lean

## Problem

I want rigorous lower and upper bounds on the ionisation energy of SiN¹³⁺ with its nuclei 1.1 bohr apart, in hartree. That is the ground-state energy with 7 electrons minus that with 8, at the same positions of the nuclei. The Hamiltonian is the nonrelativistic Coulomb one, with fixed point nuclei, and each energy includes their repulsion. The Lean file below gives their positions in bohr. Each energy is the infimum over states of every spin.

## Result

The exact value is between 0 and 61.4438.

## The claim in Lean 4

```lean
import Mathlib

open MeasureTheory

abbrev Space := EuclideanSpace ℝ (Fin 3)

/-- `N` quantum particles: their masses, their potential energy, and a condition on their wave function. -/
structure Particles (N : ℕ) where
  mass : Fin N → ℝ
  potential : (Fin N → Space) → ℝ
  Allowed : ((Fin N → Space) → ℝ) → Prop

def Particles.IsState {N : ℕ} (S : Particles N) (ψ : (Fin N → Space) → ℝ) : Prop :=
  ContDiff ℝ (⊤ : ℕ∞) ψ ∧ HasCompactSupport ψ ∧ S.Allowed ψ ∧ ∫ x, ψ x ^ 2 = 1

noncomputable def kinetic {N : ℕ} (mass : Fin N → ℝ) (ψ : (Fin N → Space) → ℝ)
    (x : Fin N → Space) : ℝ :=
  ∑ i, ∑ k, fderiv ℝ ψ x (Pi.single i (EuclideanSpace.single k 1)) ^ 2 / (2 * mass i)

noncomputable def Particles.energy {N : ℕ} (S : Particles N) (ψ : (Fin N → Space) → ℝ) : ℝ :=
  ∫ x, (kinetic S.mass ψ x + S.potential x * ψ x ^ 2)

noncomputable def Particles.groundEnergy {N : ℕ} (S : Particles N) : ℝ :=
  sInf (S.energy '' {ψ | S.IsState ψ})

/-- The Pauli principle for electrons, of which the first `up` have spin up and the rest spin down. -/
def Pauli {N : ℕ} (up : ℕ) (ψ : (Fin N → Space) → ℝ) : Prop :=
  ∀ i j : Fin N, i ≠ j → (i.val < up ↔ j.val < up) → ∀ x, ψ (x ∘ Equiv.swap i j) = -ψ x

/-- The Coulomb energy of electrons at `x`, among nuclei given as (charge, position). -/
noncomputable def coulomb {N : ℕ} (nuclei : List (ℝ × Space)) (x : Fin N → Space) : ℝ :=
  ∑ i, ((∑ j ∈ Finset.Iio i, 1 / ‖x i - x j‖) - (nuclei.map fun n => n.1 / ‖x i - n.2‖).sum)

/-- The Coulomb repulsion of the nuclei, with each pair counted once. -/
noncomputable def nuclearRepulsion : List (ℝ × Space) → ℝ
  | [] => 0
  | n :: rest => (rest.map fun m => n.1 * m.1 / ‖n.2 - m.2‖).sum + nuclearRepulsion rest

/-- `N` electrons, `up` of them with spin up, among fixed nuclei. -/
noncomputable def molecule (N up : ℕ) (nuclei : List (ℝ × Space)) : Particles N where
  mass _ := 1
  potential x := coulomb nuclei x + nuclearRepulsion nuclei
  Allowed := Pauli up

/-- The same particles, with a further condition on their wave function. -/
def Particles.restrict {N : ℕ} (S : Particles N) (P : ((Fin N → Space) → ℝ) → Prop) : Particles N :=
  { S with Allowed := fun ψ => S.Allowed ψ ∧ P ψ }

/-- The same particles, with `V` added to their potential energy. -/
def Particles.perturb {N : ℕ} (S : Particles N) (V : (Fin N → Space) → ℝ) : Particles N :=
  { S with potential := fun x => S.potential x + V x }

/-- The energy levels, by the min-max principle. They are counted from 0, with multiplicity. -/
noncomputable def Particles.level {N : ℕ} (S : Particles N) (k : ℕ) : ℝ :=
  sInf {E | ∃ ψ : Fin (k + 1) → (Fin N → Space) → ℝ, ∀ c : Fin (k + 1) → ℝ, ∑ a, c a ^ 2 = 1 →
    S.IsState (∑ a, c a • ψ a) ∧ S.energy (∑ a, c a • ψ a) ≤ E}

noncomputable def mean {N : ℕ} (f ψ : (Fin N → Space) → ℝ) : ℝ :=
  ∫ x, f x * ψ x ^ 2

/-- The value of `A` in the ground state, or its least value if there are several: the lower limit of
`A ψ` as the energy of `ψ` tends to the lowest. -/
noncomputable def Particles.groundValue {N : ℕ} (S : Particles N) (A : ((Fin N → Space) → ℝ) → ℝ) : ℝ :=
  sSup {a | ∃ ε > 0, ∀ ψ, S.IsState ψ → S.energy ψ ≤ S.groundEnergy + ε → a ≤ A ψ}

noncomputable def nuclei : List (ℝ × Space) :=
  [(14, !₂[0, 0, -0.367]), (7, !₂[0, 0, 0.733])]

noncomputable def quantity : ℝ :=
  (molecule 7 4 nuclei).groundEnergy
    - (molecule 8 4 nuclei).groundEnergy

def Claim (bound : ℝ) : Prop :=
  bound ≤ quantity
```

No numerical facts are assumed, so `Facts` below is just `True`.

## Proof

Comments that start with `-->` or `/->` are Lean's own output: what is new in the first goal and its hypotheses before the next tactic, apart from very long entries. In them, … is a subterm that hasn't changed since that goal or hypothesis was last shown.

```lean
-- Left out here: 1158 repetitive declarations (Config, unit, unitOf, …, trial_internal).
section
open QM Real
noncomputable section
lemma sn (t:ℝ) (h:0≤t) : |sin t|+|sin t|^3/6 ≤ t := by
  have m (e:ℝ) (he:e=1∨e= -1) : Monotone fun t=>t-e*(sin t+sin t^3/6) := by
    refine monotone_of_hasDerivAt_nonneg (fun x=>(hasDerivAt_id' x).sub (((hasDerivAt_sin x).add (((hasDerivAt_sin x).pow 3).div_const 6)).const_mul e)) fun x=>?_
    --> x : ℝ  ⊢ 0 x ≤ 1 - e * (cos x + ↑3 * sin x ^ (3 - 1) * cos x / 6)
    norm_num [sin_sq]
    --> ⊢ e * (cos x + 3 * (1 - cos x ^ 2) * cos x / 6) ≤ 1
    have a:0≤(1-cos x)^2*(2+cos x):=mul_nonneg (sq_nonneg _) (by linarith [neg_one_le_cos x])
    have b:0≤(1+cos x)^2*(2-cos x):=mul_nonneg (sq_nonneg _) (by linarith [cos_le_one x])
    rcases he with rfl|rfl <;> linarith
  have a:=m 1 (by simp) h
  --> a : (fun t => t - 1 * (sin t + sin t ^ 3 / 6)) 0 ≤ (fun t => t - 1 * (sin t + sin t ^ 3 / 6)) t
  have b:=m (-1) (by simp) h
  --> b : (fun t => t - -1 * (sin t + sin t ^ 3 / 6)) 0 ≤ (fun t => t - -1 * (sin t + sin t ^ 3 / 6)) t
  simp only [sin_zero] at a b
  --> a : 0 - 1 * (0 + 0 ^ 3 / 6) ≤ t - 1 * (sin t + sin t ^ 3 / 6)
  --> b : 0 - -1 * (0 + 0 ^ 3 / 6) ≤ t - -1 * (sin t + sin t ^ 3 / 6)
  rcases abs_choice (sin t) with e|e <;> rw [e] <;> linarith
lemma sn2 (t r:ℝ) (h:|t|≤1.428*r) : sin t^2/r ≤ 1.428*(|sin t|-|sin t|^3/7) := by
  have a : |sin t|+|sin t|^3/6 ≤ |t| := by
    have:=sn |t| (abs_nonneg _)
    --> this : |sin |t|| + |sin |t|| ^ 3 / 6 ≤ |t|
    rcases abs_choice t with e|e <;> simpa [e] using this
  have b:=abs_nonneg (sin t)
  --> b : 0 ≤ |sin t|
  have c:|sin t|^2≤1:=by rw [sq_abs];/-> ⊢ sin t ^ 2 ≤ 1 -/ exact sin_sq_le_one t
  rw [←sq_abs]
  --> ⊢ |sin t| ^ 2 / r ≤ 1.428 * (|sin t| - |sin t| ^ 3 / 7)
  generalize |sin t|=s at *
  --> s : ℝ;  a : s + s ^ 3 / 6 ≤ |t|;  b : 0 ≤ s;  c : s ^ 2 ≤ 1  ⊢ s ^ 2 / r ≤ 1.428 * (s - s ^ 3 / 7)
  have d:0≤ s-s^3/7:=by nlinarith
  apply div_le_of_le_mul₀ (by linarith [abs_nonneg t]) (by linarith)
  --> ⊢ s ^ 2 ≤ 1.428 * (s - s ^ 3 / 7) * r
  nlinarith [mul_le_mul_of_nonneg_left (a.trans h) d,mul_le_mul_of_nonneg_left c (pow_nonneg b 4)]
lemma pol (s c:ℝ) (a:0≤ s) (b:0≤c) (h:s^2+c^2=1) : 19.992*(s-s^3/7)+9.996*(c-c^3/7)+18.375*c^2≤31.33 := by
  linarith [mul_nonneg a (sq_nonneg (s-0.423)),mul_nonneg b (sq_nonneg (c-0.906)),sq_nonneg (s-0.423),sq_nonneg (c-0.906),show 19.992*s+9.996*c-2.856*(0.846*s^2-0.423^2*s)-1.428*(1.812*c^2-0.906^2*c)+18.375*c^2-21.9*(s^2+c^2-1)≤31.33 by nlinarith [sq_nonneg (s-20.503021224/48.632352),sq_nonneg (c-11.168153808/12.225072)]]
def pA:Space:=!₂[0,0,-0.367]
def pB:Space:=!₂[0,0,0.733]
def vv (y:Space):ℝ:= -14/‖y-pA‖+ -7/‖y-pB‖
@[fun_prop] lemma wv:Weight vv:=by unfold vv;fun_prop
def th (y:Space):ℝ:=π/2.2*(y 2+0.367)
lemma kk:π/2.2≤1.428:=by rw [div_le_iff₀ (by norm_num)];/-> ⊢ π ≤ 1.428 * 2.2 -/ exact pi_lt_d6.le.trans (by norm_num)
lemma pw (y:Space): 14*(sin (th y)^2/‖y-pA‖)+7*(cos (th y)^2/‖y-pB‖)+18.375*cos (th y)^2≤31.33 := by
  have k (p:Space):=sn2 (π/2.2*(y-p) 2) ‖y-p‖ (by
    --> p : Space  ⊢ |π / 2.2 * (y - p).ofLp 2| ≤ 1.428 * ‖y - p‖
    rw [abs_mul,abs_of_pos (by positivity)]
    --> ⊢ π / 2.2 * |(y - p).ofLp 2| ≤ 1.428 * ‖y - p‖
    exact mul_le_mul kk (PiLp.norm_apply_le (y-p) 2) (abs_nonneg _) (by norm_num))
  --> k : ∀ (p : Space), sin (π / 2.2 * (y - p).ofLp 2) ^ 2 / ‖y - p‖ ≤ 1.428 * (|sin (π / 2.2 * (y - p).ofLp 2)| - |sin (π / 2.2 * (y - p).ofLp 2)| ^ 3 / 7)
  have a:=k pA
  --> a : sin (π / 2.2 * (y - pA).ofLp 2) ^ 2 / ‖y - pA‖ ≤ 1.428 * (|sin (π / 2.2 * (y - pA).ofLp 2)| - |sin (π / 2.2 * (y - pA).ofLp 2)| ^ 3 / 7)
  have b:=k pB
  --> b : sin (π / 2.2 * (y - pB).ofLp 2) ^ 2 / ‖y - pB‖ ≤ 1.428 * (|sin (π / 2.2 * (y - pB).ofLp 2)| - |sin (π / 2.2 * (y - pB).ofLp 2)| ^ 3 / 7)
  rw [show π/2.2*(y-pA) 2=th y by simp [pA,th]] at a
  --> a : sin (th y) ^ 2 / ‖y - pA‖ ≤ 1.428 * (|sin (th y)| - |sin (th y)| ^ 3 / 7)
  rw [show π/2.2*(y-pB) 2=th y-π/2 by simp [pB,th];ring,sin_sub_pi_div_two,abs_neg,neg_sq] at b
  --> b : cos (th y) ^ 2 / ‖y - pB‖ ≤ 1.428 * (|cos (th y)| - |cos (th y)| ^ 3 / 7)
  linarith [pol |sin (th y)| |cos (th y)| (abs_nonneg _) (abs_nonneg _) (by simp),sq_abs (cos (th y))]
@[fun_prop] lemma ths:ContDiff ℝ (⊤:ℕ∞) th:=by unfold th;fun_prop
@[fun_prop] lemma thd:Differentiable ℝ th:=by unfold th;/-> ⊢ Differentiable ℝ fun y => π / 2.2 * (y.ofLp 2 + 0.367) -/ fun_prop
lemma im (u) (hu:Test u) (y): gradSq (fun y=>cos (th y)*u y) y+gradSq (fun y=>sin (th y)*u y) y=gradSq u y+(π/2.2)^2*u y^2 := by
  have t (k):pd (unit k) th y=π/2.2*if 2=k then 1 else 0:=by
    unfold th
    --> ⊢ pd (unit k) (fun y => π / 2.2 * (y.ofLp 2 + 0.367)) y = π / 2.2 * if 2 = k then 1 else 0
    simp (disch:=fun_prop) only [pd_const_mul,pd_add,pd_const,pd_coord,add_zero]
  have c (v):=pd_comp (v:=v) (hasDerivAt_cos (th y)) (thd y)
  --> c : ∀ (v : Space), pd v (fun y => cos (th y)) y = -sin (th y) * pd v th y
  have s (v):=pd_comp (v:=v) (hasDerivAt_sin (th y)) (thd y)
  --> s : ∀ (v : Space), pd v (fun y => sin (th y)) y = cos (th y) * pd v th y
  rw [←one_mul (gradSq u y+_),←sin_sq_add_cos_sq (th y)]
  --> ⊢ … = (sin (th y) ^ 2 + cos (th y) ^ 2) * (gradSq u y + (π / 2.2) ^ 2 * u y ^ 2)
  simp (disch:=fun_prop) only [gradSq,pd_mul,c,s,t,Fin.sum_univ_three,Fin.reduceEq,if_true,if_false]
  ring
def orb (Z:ℝ) (p:Space) (g:ℝ→ℝ) (y:Space):=hydrogenState Z (0,0,0) (y-p)*g (th y)
lemma ob (Z p g) (h:0<Z) (s:Slow fun y=>g (th y)) (b:∀t,g t^2≤(1:ℝ)): Rapid (orb Z p g) ∧ ∫y,orb Z p g y^2≤1 := by
  have m:(0,0,0)∈hydrogenShells 1:=by decide
  have t:=trial_hydrogenState h m
  --> t : Trial (hydrogenState Z (0, 0, 0))
  have t2:Trial fun y=>hydrogenState Z (0,0,0) (y-p):=by fun_prop
  have r:Rapid (orb Z p g):=by
    have k (f g:Space→ℝ) (a:Rapid f) (b:Slow g):Rapid fun y=>f y*g y:=by fun_prop
    exact k _ _ t2.rapid s
  have n:=hydrogenState_orthonormal h m m
  --> n : ∫ (x : Space), hydrogenState Z (0, 0, 0) x * hydrogenState Z (0, 0, 0) x = if (0, 0, 0) = (0, 0, 0) then 1 else 0
  rw [if_pos rfl,←integral_sub_right_eq_self _ p] at n
  --> n : ∫ (x : Space), hydrogenState Z (0, 0, 0) (x - p) * hydrogenState Z (0, 0, 0) (x - p) ∂volume = 1
  refine ⟨r,le_trans (integral_mono (by fun_prop) (by fun_prop) fun y=>?_) n.le⟩
  --> y : Space  ⊢ orb Z p g y ^ 2 ≤ hydrogenState Z (0, 0, 0) (y - p) * hydrogenState Z (0, 0, 0) (y - p)
  simp only [orb,mul_pow,←sq]
  --> ⊢ hydrogenState Z (0, 0, 0) (y - p) ^ 2 * g (th y) ^ 2 ≤ hydrogenState Z (0, 0, 0) (y - p) ^ 2
  exact mul_le_of_le_one_right (sq_nonneg _) (b _)
lemma oneb (u) (hu:Test u): -38.475*∫y,u y^2≤form₁ vv u u+(73.5*(∫y,orb 14 pA cos y*u y)^2+18.375*(∫y,orb 7 pB sin y*u y)^2) := by
  have c:Test fun y=>cos (th y)*u y:=hu.smooth_mul ths.cos
  have s:Test fun y=>sin (th y)*u y:=hu.smooth_mul ths.sin
  have a:=hydrogen_shells (Z:=14) (by simp) pA 1 c
  --> a : (bohrLevel 14 1 * ∫ (x : Space), (cos (th x) * u x) ^ 2) - ∑ q ∈ hydrogenShells 1, (bohrLevel 14 1 - bohrLevel 14 (q.2.2 + q.1)) * (∫ (x : Space), hydrogenState 14 q (x - pA) * (cos (th x) * u x)) ^ 2 ≤ form₁ (fun x => -14 / ‖x - pA‖) (fun y => cos (th y) * u y) fun y => cos (th y) * u y
  have b:=hydrogen_shells (Z:=7) (by simp) pB 1 s
  --> b : (bohrLevel 7 1 * ∫ (x : Space), (sin (th x) * u x) ^ 2) - ∑ q ∈ hydrogenShells 1, (bohrLevel 7 1 - bohrLevel 7 (q.2.2 + q.1)) * (∫ (x : Space), hydrogenState 7 q (x - pB) * (sin (th x) * u x)) ^ 2 ≤ form₁ (fun x => -7 / ‖x - pB‖) (fun y => sin (th y) * u y) fun y => sin (th y) * u y
  rw [show hydrogenShells 1={(0,0,0)} by decide,Finset.sum_singleton,form₁_self (by fun_prop) (Test.trial ‹_›)] at a b
  --> a : … - (bohrLevel 14 1 - bohrLevel 14 ((0, 0, 0).2.2 + (0, 0, 0).1)) * (∫ (x : Space), hydrogenState 14 (0, 0, 0) (x - pA) * (cos (th x) * u x)) ^ 2 ≤ (∫ (x : Space), gradSq (fun y => cos (th y) * u y) x) / 2 + ∫ (x : Space), -14 / ‖x - pA‖ * (cos (th x) * u x) ^ 2
  --> b : … - (bohrLevel 7 1 - bohrLevel 7 ((0, 0, 0).2.2 + (0, 0, 0).1)) * (∫ (x : Space), hydrogenState 7 (0, 0, 0) (x - pB) * (sin (th x) * u x)) ^ 2 ≤ (∫ (x : Space), gradSq (fun y => sin (th y) * u y) x) / 2 + ∫ (x : Space), -7 / ‖x - pB‖ * (sin (th x) * u x) ^ 2
  have k (f g:Space→ℝ) (hf:Test f) (hg:Test g) (h) := integral_mono (μ:=volume)
    (f:=fun y=>gradSq f y/2+gradSq g y/2+ -14/‖y-pA‖*f y^2+ -7/‖y-pB‖*g y^2+24.5*f y^2+6.125*g y^2)
    (g:=fun y=>gradSq u y/2+vv y*u y^2+38.475*u y^2) (by fun_prop) (by fun_prop) h
  have k:=k _ _ c s fun y=>by
    --> y : Space
    --> ⊢ (fun y => gradSq (fun y => cos (th y) * u y) y / 2 + gradSq (fun y => sin (th y) * u y) y / 2 + -14 / ‖y - pA‖ * (cos (th y) * u y) ^ 2 + -7 / ‖y - pB‖ * (sin (th y) * u y) ^ 2 + 24.5 * (cos (th y) * u y) ^ 2 + 6.125 * (sin (th y) * u y) ^ 2) y ≤ (fun y => gradSq u y / 2 + vv y * u y ^ 2 + 38.475 * u y ^ 2) y
    have q:(π/2.2)^2≤1.428^2:=by gcongr;/-> ⊢ π / 2.2 ≤ 1.428 -/ exact kk
    have p:=mul_le_mul_of_nonneg_right (pw y) (sq_nonneg (u y))
    --> p : (14 * (sin (th y) ^ 2 / ‖y - pA‖) + 7 * (cos (th y) ^ 2 / ‖y - pB‖) + 18.375 * cos (th y) ^ 2) * u y ^ 2 ≤ 31.33 * u y ^ 2
    simp only [vv,mul_pow,sin_sq] at p ⊢
    --> p : (14 * ((1 - cos (th y) ^ 2) / ‖y - pA‖) + 7 * (cos (th y) ^ 2 / ‖y - pB‖) + 18.375 * cos (th y) ^ 2) * u y ^ 2 ≤ 31.33 * u y ^ 2
    --> ⊢ … + -14 / ‖y - pA‖ * (cos (th y) ^ 2 * u y ^ 2) + -7 / ‖y - pB‖ * ((1 - cos (th y) ^ 2) * u y ^ 2) + 24.5 * (cos (th y) ^ 2 * u y ^ 2) + 6.125 * ((1 - cos (th y) ^ 2) * u y ^ 2) ≤ gradSq u y / 2 + (-14 / ‖y - pA‖ + -7 / ‖y - pB‖) * u y ^ 2 + 38.475 * u y ^ 2
    linear_combination p+im u hu y/2+mul_le_mul_of_nonneg_right (q.trans (by norm_num : _≤(2.04:ℝ))) (sq_nonneg (u y))/2
  --> k : ∫ (x : Space), gradSq (fun y => cos (th y) * u y) x / 2 + gradSq (fun y => sin (th y) * u y) x / 2 + -14 / ‖x - pA‖ * (cos (th x) * u x) ^ 2 + -7 / ‖x - pB‖ * (sin (th x) * u x) ^ 2 + 24.5 * (cos (th x) * u x) ^ 2 + 6.125 * (sin (th x) * u x) ^ 2 ≤ ∫ (x : Space), gradSq u x / 2 + vv x * u x ^ 2 + 38.475 * u x ^ 2
  unfold th at k a b
  --> a : (bohrLevel 14 1 * ∫ (x : Space), (cos (π / 2.2 * (x.ofLp 2 + 0.367)) * u x) ^ 2) - … * (∫ (x : Space), hydrogenState 14 (0, 0, 0) (x - pA) * (cos (π / 2.2 * (x.ofLp 2 + 0.367)) * u x)) ^ 2 ≤ (∫ (x : Space), gradSq (fun y => cos (π / 2.2 * (y.ofLp 2 + 0.367)) * u y) x) / 2 + ∫ (x : Space), -14 / ‖x - pA‖ * (cos (π / 2.2 * (x.ofLp 2 + 0.367)) * u x) ^ 2
  --> b : (bohrLevel 7 1 * ∫ (x : Space), (sin (π / 2.2 * (x.ofLp 2 + 0.367)) * u x) ^ 2) - … * (∫ (x : Space), hydrogenState 7 (0, 0, 0) (x - pB) * (sin (π / 2.2 * (x.ofLp 2 + 0.367)) * u x)) ^ 2 ≤ (∫ (x : Space), gradSq (fun y => sin (π / 2.2 * (y.ofLp 2 + 0.367)) * u y) x) / 2 + ∫ (x : Space), -7 / ‖x - pB‖ * (sin (π / 2.2 * (x.ofLp 2 + 0.367)) * u x) ^ 2
  --> k : ∫ (x : Space), gradSq (fun y => cos (π / 2.2 * (y.ofLp 2 + 0.367)) * u y) x / 2 + gradSq (fun y => sin (π / 2.2 * (y.ofLp 2 + 0.367)) * u y) x / 2 + -14 / ‖x - pA‖ * (cos (π / 2.2 * (x.ofLp 2 + 0.367)) * u x) ^ 2 + -7 / ‖x - pB‖ * (sin (π / 2.2 * (x.ofLp 2 + 0.367)) * u x) ^ 2 + 24.5 * (cos (π / 2.2 * (x.ofLp 2 + 0.367)) * u x) ^ 2 + 6.125 * (sin (π / 2.2 * (x.ofLp 2 + 0.367)) * u x) ^ 2 ≤ …
  simp (disch:=fun_prop) only [integral_add,integral_const_mul,integral_div] at k
  rw [form₁_self wv hu.trial]
  --> ⊢ -38.475 * ∫ (y : Space), u y ^ 2 ≤ ((∫ (x : Space), gradSq u x) / 2 + ∫ (x : Space), vv x * u x ^ 2) + …
  simp only [orb,mul_assoc,th]
  --> ⊢ -38.475 * ∫ (y : Space), u y ^ 2 ≤ … + (73.5 * (∫ (y : Space), hydrogenState 14 (0, 0, 0) (y - pA) * (cos (π / 2.2 * (y.ofLp 2 + 0.367)) * u y)) ^ 2 + 18.375 * (∫ (y : Space), hydrogenState 7 (0, 0, 0) (y - pB) * (sin (π / 2.2 * (y.ofLp 2 + 0.367)) * u y)) ^ 2)
  norm_num only [bohrLevel] at a b k ⊢
  --> a : (-(49 / 2) * ∫ (x : Space), (cos (π / (11 / 5) * (x.ofLp 2 + 367 / 1000)) * u x) ^ 2) - 147 / 2 * (∫ (x : Space), hydrogenState 14 (0, 0, 0) (x - pA) * (cos (π / (11 / 5) * (x.ofLp 2 + 367 / 1000)) * u x)) ^ 2 ≤ (∫ (x : Space), gradSq (fun y => cos (π / (11 / 5) * (y.ofLp 2 + 367 / 1000)) * u y) x) / 2 + ∫ (x : Space), -14 / ‖x - pA‖ * (cos (π / (11 / 5) * (x.ofLp 2 + 367 / 1000)) * u x) ^ 2
  --> b : (-(49 / 8) * ∫ (x : Space), (sin (π / (11 / 5) * (x.ofLp 2 + 367 / 1000)) * u x) ^ 2) - 147 / 8 * (∫ (x : Space), hydrogenState 7 (0, 0, 0) (x - pB) * (sin (π / (11 / 5) * (x.ofLp 2 + 367 / 1000)) * u x)) ^ 2 ≤ (∫ (x : Space), gradSq (fun y => sin (π / (11 / 5) * (y.ofLp 2 + 367 / 1000)) * u y) x) / 2 + ∫ (x : Space), -7 / ‖x - pB‖ * (sin (π / (11 / 5) * (x.ofLp 2 + 367 / 1000)) * u x) ^ 2
  --> ⊢ -(1539 / 40) * ∫ (y : Space), u y ^ 2 ≤ … + (147 / 2 * (∫ (y : Space), hydrogenState 14 (0, 0, 0) (y - pA) * (cos (π / (11 / 5) * (y.ofLp 2 + 367 / 1000)) * u y)) ^ 2 + 147 / 8 * (∫ (y : Space), hydrogenState 7 (0, 0, 0) (y - pB) * (sin (π / (11 / 5) * (y.ofLp 2 + 367 / 1000)) * u y)) ^ 2)
  linarith
lemma lastb (ψ:Config 8→ℝ) (h:Test ψ) (p:Pauli 4 ψ): -61.44375*∫x,ψ x^2≤(∫x,gradSqOf 7 ψ x)/2+∫x,vv (x 7)*ψ x^2 := by
  have a:=ob 14 pA cos (by simp) (by unfold th;fun_prop) cos_sq_le_one
  --> a : Rapid (orb 14 pA cos) ∧ ∫ (y : Space), orb 14 pA cos y ^ 2 ≤ 1
  have b:=ob 7 pB sin (by simp) (by unfold th;fun_prop) sin_sq_le_one
  --> b : Rapid (orb 7 pB sin) ∧ ∫ (y : Space), orb 7 pB sin y ^ 2 ≤ 1
  have f:=filling_squares (t:=Finset.univ) (w:=![73.5,18.375]) (f:=![orb 14 pA cos,orb 7 pB sin]) (e:= -38.475) 1 (by simp) p h wv (by simp [a.1,b.1]) (by norm_num) (by simpa using oneb)
  --> f : (↑(spinCount 8 4 1) * -38.475 - ∑ a, ![73.5, 18.375] a * ∫ (y : Space), ![orb 14 pA cos, orb 7 pB sin] a y ^ 2) * ∫ (x : Config 8), ψ x ^ 2 ≤ ∑ i with spin 4 i = 1, ((∫ (x : Config 8), gradSqOf i ψ x) / 2 + ∫ (x : Config 8), vv (x i) * ψ x ^ 2)
  rw [Finset.sum_congr (s₁:=Finset.filter _ _) rfl (g:=fun _=>(∫x,gradSqOf 7 ψ x)/2+∫x,vv (x 7)*ψ x^2) (fun i hi=>by
    --> i : Fin 8;  hi : i ∈ {i | spin 4 i = 1}
    --> ⊢ (∫ (x : Config 8), gradSqOf i ψ x) / 2 + ∫ (x : Config 8), vv (x i) * ψ x ^ 2 = …
    have e:=Exchanges.of_pauli p (i:=i) (j:=7) (by revert i;/-> ⊢ ∀ i ∈ {i | spin 4 i = 1}, ↑i < 4 ↔ ↑7 < 4 -/ decide)
    --> e : Exchanges (Equiv.swap i 7) ψ
    rw [←e.gradSqOf_eq 7,←e.mean_eq fun x=>vv (x 7)];simp),Finset.sum_const,card_spin (by simp)] at f
  --> f : … ≤ spinCount 8 4 1 • ((∫ (x : Config 8), gradSqOf 7 ψ x) / 2 + ∫ (x : Config 8), vv (x 7) * ψ x ^ 2)
  norm_num [spinCount] at f
  --> f : (-(1539 / 10) - ((147 / 2 * ∫ (y : Space), orb 14 pA cos y ^ 2) + 147 / 8 * ∫ (y : Space), orb 7 pB sin y ^ 2)) * ∫ (x : Config 8), ψ x ^ 2 ≤ 4 * ((∫ (x : Config 8), gradSqOf 7 ψ x) / 2) + 4 * …
  have n:0≤∫x,ψ x^2:=by positivity
  nlinarith [a.2,b.2]
end
end

-- Module P
section
open QM
noncomputable section
def sg (k:Fin 8):ℤ:=if k=7 then 1 else if k.val<4 then 0 else -1
lemma comb: ∀i j k:Fin 8,i≠j→(i.val<4↔j.val<4)→
 (sg k=0∧sg (Equiv.swap i j k)=0)∨
 (sg (Equiv.swap i j k)= -sg k∧∀l,Equiv.swap i j (Equiv.swap k 7 l)=Equiv.swap (Equiv.swap i j k) 7 l)∨
 (sg (Equiv.swap i j k)=sg k∧∃a b:Fin 7,a≠b∧(a.val<4↔b.val<4)∧∀l:Fin 7,Equiv.swap i j (Equiv.swap k 7 l.castSucc)=Equiv.swap (Equiv.swap i j k) 7 (Equiv.swap a b l).castSucc) := by decide +kernel
def pr (f:Config 7→ℝ) (g:Space→ℝ) (x:Config 8):=f (fun l=>x l.castSucc)*g (x 7)
lemma tpr {f g} (a:Test f) (b:Test g):Test (pr f g):=by
  refine ⟨(a.smooth.comp (by fun_prop)).mul (b.smooth.comp (by fun_prop)),?_⟩
  refine HasCompactSupport.intro ((IsCompact.prod a.compact b.compact).image (f:=fun p=>(Fin.snoc p.1 p.2:Config 8)) (by fun_prop)) fun x h=>?_
  by_contra n
  exact h ⟨(Fin.init x,x 7),⟨subset_tsupport _ (left_ne_zero_of_mul n),subset_tsupport _ (right_ne_zero_of_mul n)⟩,Fin.snoc_init_self x⟩
lemma wedge {f g} (a:Test f) (b:Test g) (p:Pauli 4 f) (R:ℝ) (hf:∀z,f z≠0→‖z‖≤R) (hg:∀y,g y≠0→R+1≤‖y‖) {E} (h:AtLeast (molecule 8 4 nuclei) E): E*∫x,pr f g x^2≤(molecule 8 4 nuclei).energy (pr f g):=by
  have t:=tpr a b
  --> t : Test (pr f g)
  let F (k:Fin 8) (x:Config 8):=pr f g (x∘Equiv.swap k 7)
  have T (k):Test (F k):=⟨t.smooth.comp (contDiff_pi.2 fun _=>contDiff_apply ℝ Space _),HasCompactSupport.intro (IsCompact.image t.compact (f:=fun x l=>x (Equiv.swap k 7 l)) (by fun_prop)) fun x h=>by by_contra n;/-> k : Fin 8;  x : Config 8;  h : x ∉ (fun x l => x ((Equiv.swap k 7) l)) '' tsupport (pr f g);  n : ¬F k x = 0  ⊢ False -/ exact h ⟨x∘Equiv.swap k 7,subset_tsupport _ n,by simp⟩⟩
  have H:=h (fun x=>∑k,(sg k:ℝ)*F k x) (Test.sum _ fun k _=>(T k).const_mul _) (by
    --> ⊢ (molecule 8 4 nuclei).Allowed fun x => ∑ k, ↑(sg k) * F k x
    intro i j n s x
    --> i j : Fin 8;  n : i ≠ j;  s : ↑i < 4 ↔ ↑j < 4;  x : Fin 8 → Space
    --> ⊢ (fun x => ∑ k, ↑(sg k) * F k x) (x ∘ ⇑(Equiv.swap i j)) = -(fun x => ∑ k, ↑(sg k) * F k x) x
    dsimp only
    --> ⊢ ∑ k, ↑(sg k) * F k (x ∘ ⇑(Equiv.swap i j)) = -∑ k, ↑(sg k) * F k x
    rw [←Equiv.sum_comp (Equiv.swap i j) fun k=>(sg k:ℝ)*F k x,←Finset.sum_neg_distrib]
    --> ⊢ … = ∑ x_1, -(↑(sg ((Equiv.swap i j) x_1)) * F ((Equiv.swap i j) x_1) x)
    refine Finset.sum_congr rfl fun k _=>?_
    --> k : Fin 8;  x✝ : k ∈ Finset.univ
    --> ⊢ ↑(sg k) * F k (x ∘ ⇑(Equiv.swap i j)) = -(↑(sg ((Equiv.swap i j) k)) * F ((Equiv.swap i j) k) x)
    rcases comb i j k n s with ⟨u,v⟩|⟨u,v⟩|⟨u,c,d,n,s,v⟩
    --> u : sg k = 0;  v : sg ((Equiv.swap i j) k) = 0
    · simp [u,v]
    --> u : sg ((Equiv.swap i j) k) = -sg k
    --> v : ∀ (l : Fin 8), (Equiv.swap i j) ((Equiv.swap k 7) l) = (Equiv.swap ((Equiv.swap i j) k) 7) l
    · simp only [F,pr,Function.comp,u,v];/-> ⊢ ↑(sg k) * ((f fun l => x ((Equiv.swap ((Equiv.swap i j) k) 7) l.castSucc)) * g (x ((Equiv.swap ((Equiv.swap i j) k) 7) 7))) = -(↑(-sg k) * ((f fun l => x ((Equiv.swap ((Equiv.swap i j) k) 7) l.castSucc)) * g (x ((Equiv.swap ((Equiv.swap i j) k) 7) 7)))) -/ simp
    --> u : sg ((Equiv.swap i j) k) = sg k;  c d : Fin 7;  n : c ≠ d;  s : ↑c < 4 ↔ ↑d < 4
    --> v : ∀ (l : Fin 7), (Equiv.swap i j) ((Equiv.swap k 7) l.castSucc) = (Equiv.swap ((Equiv.swap i j) k) 7) ((Equiv.swap c d) l).castSucc
    · have q:=p c d n s fun l=>x (Equiv.swap (Equiv.swap i j k) 7 l.castSucc)
      --> q : f ((fun l => x ((Equiv.swap ((Equiv.swap i j) k) 7) l.castSucc)) ∘ ⇑(Equiv.swap c d)) = -f fun l => x ((Equiv.swap ((Equiv.swap i j) k) 7) l.castSucc)
      simp only [Function.comp_def] at q
      --> q : (f fun x_1 => x ((Equiv.swap ((Equiv.swap i j) k) 7) ((Equiv.swap c d) x_1).castSucc)) = …
      simp [F,pr,u,v,q])
  --> H : E * ∫ (x : Fin 8 → Space), (∑ k, ↑(sg k) * F k x) ^ 2 ≤ (molecule 8 4 nuclei).energy fun x => ∑ k, ↑(sg k) * F k x
  have D (i j) (n:i≠j) (x):x∉tsupport (F i)∨x∉tsupport (F j):=by
    have u:tsupport (F i)⊆{x|R+1≤‖x i‖}:=closure_minimal (fun x h=>by simpa using hg _ (right_ne_zero_of_mul h)) (isClosed_le (by fun_prop) (by fun_prop))
    obtain ⟨l,e⟩:=(by decide:∀i j:Fin 8,i≠j→∃l:Fin 7,Equiv.swap j 7 l.castSucc=i) i j n
    --> l : Fin 7;  e : (Equiv.swap j 7) l.castSucc = i
    have v:tsupport (F j)⊆{x|‖x i‖≤R}:=closure_minimal (fun x h=>by simpa [e] using (norm_le_pi_norm _ l).trans (hf _ (left_ne_zero_of_mul h))) (isClosed_le (by fun_prop) (by fun_prop))
    by_contra! c
    --> c : x ∈ tsupport (F i) ∧ x ∈ tsupport (F j)  ⊢ False
    have:R+1≤R:=le_trans (u c.1) (v c.2)
    linarith
  have o (i j):∫x,F i x*F j x=if i=j then ∫x,pr f g x^2 else 0:=by
    split_ifs with e
    --> e : i = j  ⊢ ∫ (x : Config 8), F i x * F j x = ∫ (x : Config 8), pr f g x ^ 2
    · subst e;simp only [←sq];/-> ⊢ ∫ (x : Config 8), F i x ^ 2 = ∫ (x : Config 8), pr f g x ^ 2 -/ exact integral_relabel _ fun x=>pr f g x^2
    --> e : ¬i = j  ⊢ ∫ (x : Config 8), F i x * F j x = 0
    · refine integral_eq_zero_of_ae (.of_forall fun x=>?_)
      --> x : Config 8  ⊢ (fun x => F i x * F j x) x = 0 x
      rcases D i j e x with d|d <;> simp [image_eq_zero_of_notMem_tsupport d]
  have q (i j):form (molecule 8 4 nuclei) (F i) (F j)=if i=j then (molecule 8 4 nuclei).energy (pr f g) else 0:=by
    split_ifs with e
    --> e : i = j  ⊢ form (molecule 8 4 nuclei) (F i) (F j) = (molecule 8 4 nuclei).energy (pr f g)
    · subst e
      --> ⊢ form (molecule 8 4 nuclei) (F i) (F i) = (molecule 8 4 nuclei).energy (pr f g)
      rw [←form_self];unfold form
      --> ⊢ ∫ (x : Config 8), ∑ i_1, ∑ k, pd (unitOf i_1 k) (F i) x * pd (unitOf i_1 k) (F i) x / (2 * (molecule 8 4 nuclei).mass i_1) + (molecule 8 4 nuclei).potential x * (F i x * F i x) = ∫ (x : Config 8), ∑ i, ∑ k, pd (unitOf i k) (pr f g) x * pd (unitOf i k) (pr f g) x / (2 * (molecule 8 4 nuclei).mass i) + (molecule 8 4 nuclei).potential x * (pr f g x * pr f g x)
      symm
      --> ⊢ … = ∫ (x : Config 8), ∑ i_1, ∑ k, pd (unitOf i_1 k) (F i) x * pd (unitOf i_1 k) (F i) x / (2 * (molecule 8 4 nuclei).mass i_1) + (molecule 8 4 nuclei).potential x * (F i x * F i x)
      rw [←integral_relabel (Equiv.swap i 7)]
      --> ⊢ ∫ (x : Config 8), ∑ i_1, ∑ k, pd (unitOf i_1 k) (pr f g) (x ∘ ⇑(Equiv.swap i 7)) * pd (unitOf i_1 k) (pr f g) (x ∘ ⇑(Equiv.swap i 7)) / … + (molecule 8 4 nuclei).potential (x ∘ ⇑(Equiv.swap i 7)) * (pr f g (x ∘ ⇑(Equiv.swap i 7)) * pr f g (x ∘ ⇑(Equiv.swap i 7))) = ∫ (x : Config 8), ∑ i_1, ∑ k, pd (unitOf i_1 k) (F i) x * pd (unitOf i_1 k) (F i) x / (2 * (molecule 8 4 nuclei).mass i_1) + …
      congr 1;ext x
      --> x : Config 8  ⊢ (long)
      rw [molecule_potential_comp]
      --> ⊢ … + (molecule 8 4 nuclei).potential x * … = …
      congr 1
      --> ⊢ ∑ i_1, ∑ k, pd (unitOf i_1 k) (pr f g) (x ∘ ⇑(Equiv.swap i 7)) * pd (unitOf i_1 k) (pr f g) (x ∘ ⇑(Equiv.swap i 7)) / (2 * (molecule 8 4 nuclei).mass i_1) = ∑ i_1, ∑ k, pd (unitOf i_1 k) (F i) x * pd (unitOf i_1 k) (F i) x / (2 * (molecule 8 4 nuclei).mass i_1)
      refine Fintype.sum_equiv (Equiv.swap i 7) _ _ fun l=>?_
      --> l : Fin 8
      --> ⊢ ∑ k, pd (unitOf l k) (pr f g) (x ∘ ⇑(Equiv.swap i 7)) * pd (unitOf l k) (pr f g) (x ∘ ⇑(Equiv.swap i 7)) / (2 * (molecule 8 4 nuclei).mass l) = ∑ k, pd (unitOf ((Equiv.swap i 7) l) k) (F i) x * pd (unitOf ((Equiv.swap i 7) l) k) (F i) x / (2 * (molecule 8 4 nuclei).mass ((Equiv.swap i 7) l))
      simp only [F,pd_relabel,molecule]
    --> e : ¬i = j  ⊢ form (molecule 8 4 nuclei) (F i) (F j) = 0
    · refine integral_eq_zero_of_ae (.of_forall fun x=>?_)
      --> x : Config 8
      --> ⊢ (fun x => ∑ i_1, ∑ k, pd (unitOf i_1 k) (F i) x * pd (unitOf i_1 k) (F j) x / (2 * (molecule 8 4 nuclei).mass i_1) + (molecule 8 4 nuclei).potential x * (F i x * F j x)) x = 0 x
      rcases D i j e x with d|d <;> simp [image_eq_zero_of_notMem_tsupport d,pd,fderiv_of_notMem_tsupport ℝ d]
  simp only [sq] at H
  --> H : E * ∫ (x : Fin 8 → Space), (∑ k, ↑(sg k) * F k x) * ∑ k, ↑(sg k) * F k x ≤ …
  rw [←form_self,form_sum_sum (Weight.molecule _ _) _ _ _ _ (fun k _=>(T k).trial) (fun k _=>(T k).trial),integral_sum_mul_sum _ _ _ _ (fun i _ j _=>(T j).integrable_mul (T i).continuous)] at H
  --> H : E * ∑ i, ∑ j, (↑(sg i) * ∫ (x : Config 8), F i x * F j x) * ↑(sg j) ≤ ∑ i, ∑ j, ↑(sg i) * form (molecule 8 4 nuclei) (F i) (F j) * ↑(sg j)
  simp only [o,q] at H
  --> H : E * ∑ x, ∑ x_1, (↑(sg x) * if x = x_1 then ∫ (x : Config 8), pr f g x ^ 2 else 0) * ↑(sg x_1) ≤ ∑ x, ∑ x_1, (↑(sg x) * if x = x_1 then (molecule 8 4 nuclei).energy (pr f g) else 0) * ↑(sg x_1)
  simp [Fin.sum_univ_eight,sg] at H
  --> H : E * ((((∫ (x : Config 8), pr f g x ^ 2) + ∫ (x : Config 8), pr f g x ^ 2) + ∫ (x : Config 8), pr f g x ^ 2) + ∫ (x : Config 8), pr f g x ^ 2) ≤ … + (molecule 8 4 nuclei).energy (pr f g) + (molecule 8 4 nuclei).energy (pr f g) + (molecule 8 4 nuclei).energy (pr f g)
  linarith
lemma farg (R e:ℝ) (he:0<e):∃g:Space→ℝ,Test g∧0<(∫y,g y^2)∧(∫y,gradSq g y)≤e*(∫y,g y^2)∧∀y,g y≠0→R≤‖y‖ := …  -- left out, as it's proved elsewhere
def jn (z:Config 7) (y:Space):Config 8:=![z 0,z 1,z 2,z 3,z 4,z 5,z 6,y]
@[simp] lemma jc (z y) (l:Fin 7):jn z y l.castSucc=z l:=by fin_cases l <;> rfl
@[simp] lemma j7 (z y):jn z y 7=y:=rfl
lemma fub {G:Config 8→ℝ} (h:Integrable G):∫x,G x=∫y,∫z,G (jn z y):=by
  have m:=(volume_preserving_piFinSuccAbove (fun _:Fin 8=>Space) (Fin.last 7)).symm
  --> m : MeasurePreserving (⇑(MeasurableEquiv.piFinSuccAbove (fun x => Space) (Fin.last 7)).symm) volume volume
  rw [←m.integral_comp']
  --> ⊢ ∫ (x : Space × (Fin 7 → Space)), G ((MeasurableEquiv.piFinSuccAbove (fun x => Space) (Fin.last 7)).symm x) ∂volume = …
  refine (integral_prod _ (m.integrable_comp_of_integrable h)).trans ?_
  --> ⊢ ∫ (x : Space) (y : Fin 7 → Space), (G ∘ ⇑…) (x, y) = …
  congr 1;ext y;congr 1;ext z
  --> y : Space;  z : Fin 7 → Space
  --> ⊢ (G ∘ ⇑(MeasurableEquiv.piFinSuccAbove (fun x => Space) (Fin.last 7)).symm) (y, z) = G (jn z y)
  change G (Fin.insertNth (Fin.last 7) y z)=_
  --> ⊢ G ((Fin.last 7).insertNth y z) = G (jn z y)
  rw [Fin.insertNth_last']
  --> ⊢ G (Fin.snoc z y) = G (jn z y)
  congr 1;funext i;/-> i : Fin (7 + 1)  ⊢ Fin.snoc z y i = jn z y i -/ fin_cases i <;> rfl
lemma ts {F:Config 8→ℝ} (h:Test F) (y):Test fun z=>F (jn z y):=by
  refine ⟨h.smooth.comp (contDiff_pi.2 fun i=>by fin_cases i <;> simp [jn] <;> fun_prop),?_⟩
  --> ⊢ HasCompactSupport fun z => F (jn z y)
  refine HasCompactSupport.intro (IsCompact.image h.compact (f:=fun x (l:Fin 7)=>x l.castSucc) (by fun_prop)) fun z k=>?_
  --> z : Config 7;  k : z ∉ (fun x l => x l.castSucc) '' tsupport F  ⊢ F (jn z y) = 0
  by_contra n
  --> n : ¬F (jn z y) = 0  ⊢ False
  exact k ⟨jn z y,subset_tsupport _ n,by simp⟩
lemma gs {F:Config 8→ℝ} (h:Test F) (y z i):gradSqOf i (fun z=>F (jn z y)) z=gradSqOf i.castSucc F (jn z y):=by
  refine Finset.sum_congr rfl fun k _=>?_
  --> k : Fin 3;  x✝ : k ∈ Finset.univ
  --> ⊢ pd (unitOf i k) (fun z => F (jn z y)) z ^ 2 = pd (unitOf i.castSucc k) F (jn z y) ^ 2
  unfold pd
  --> ⊢ (fderiv ℝ (fun z => F (jn z y)) z) (unitOf i k) ^ 2 = (fderiv ℝ F (jn z y)) (unitOf i.castSucc k) ^ 2
  rw [←(ts h y).differentiableAt.lineDeriv_eq_fderiv,←h.differentiableAt.lineDeriv_eq_fderiv]
  --> ⊢ lineDeriv ℝ (fun z => F (jn z y)) z (unitOf i k) ^ 2 = lineDeriv ℝ F (jn z y) (unitOf i.castSucc k) ^ 2
  unfold lineDeriv
  --> ⊢ deriv (fun t => (fun z => F (jn z y)) (z + t • unitOf i k)) 0 ^ 2 = deriv (fun t => F (jn z y + t • unitOf i.castSucc k)) 0 ^ 2
  congr 2;ext t;refine congrArg F (funext fun l=>?_)
  --> t : ℝ;  l : Fin 8  ⊢ jn (z + t • unitOf i k) y l = (jn z y + t • unitOf i.castSucc k) l
  refine Fin.lastCases ?_ (fun l=>?_) l
  --> ⊢ jn (z + t • unitOf i k) y (Fin.last 7) = (jn z y + t • unitOf i.castSucc k) (Fin.last 7)
  · have:(7:Fin 8)≠i.castSucc:=(Fin.castSucc_ne_last i).symm
    simp [unitOf,this]
  --> l : Fin 7  ⊢ jn (z + t • unitOf i k) y l.castSucc = (jn z y + t • unitOf i.castSucc k) l.castSucc
  · simp [unitOf,Pi.single_apply]
lemma g7 {f g} (a:Test f) (b:Test g) (x):gradSqOf 7 (pr f g) x=f (fun l=>x l.castSucc)^2*gradSq g (x 7):=by
  rw [gradSq,Finset.mul_sum]
  --> ⊢ gradSqOf 7 (pr f g) x = ∑ i, (f fun l => x l.castSucc) ^ 2 * pd (unit i) g (x 7) ^ 2
  refine Finset.sum_congr rfl fun k _=>?_
  --> k : Fin 3;  x✝ : k ∈ Finset.univ
  --> ⊢ pd (unitOf 7 k) (pr f g) x ^ 2 = (f fun l => x l.castSucc) ^ 2 * pd (unit k) g (x 7) ^ 2
  unfold pd
  --> ⊢ (fderiv ℝ (pr f g) x) (unitOf 7 k) ^ 2 = (f fun l => x l.castSucc) ^ 2 * (fderiv ℝ g (x 7)) (unit k) ^ 2
  rw [←(tpr a b).differentiableAt.lineDeriv_eq_fderiv,←b.differentiableAt.lineDeriv_eq_fderiv]
  --> ⊢ lineDeriv ℝ (pr f g) x (unitOf 7 k) ^ 2 = (f fun l => x l.castSucc) ^ 2 * lineDeriv ℝ g (x 7) (unit k) ^ 2
  have:∀l:Fin 7,l.castSucc≠7:=by decide
  simp [lineDeriv,pr,unitOf,this,mul_pow]
end
end

-- Module Main
section
open QM
noncomputable def rp (x:Config 8):ℝ:=∑l:Fin 7,1/‖x 7-x l.castSucc‖
@[fun_prop] lemma wr:Weight rp:=by unfold rp;fun_prop
lemma pot (z y):(molecule 8 4 nuclei).potential (jn z y)=(molecule 7 4 nuclei).potential z+vv y+rp (jn z y):=by
  have I (n) (i:Fin n):Finset.Iio i=Finset.univ.filter (· < i):=by ext;/-> ⊢ a✝ ∈ Finset.Iio i ↔ a✝ ∈ {x | x < i} -/ simp
  simp only [molecule,coulomb,rp,I,Finset.sum_filter,Fin.sum_univ_eight,Fin.sum_univ_seven]
  simp [jn,nuclei,vv,pA,pB]
  ring
lemma spl {F:Config 8→ℝ} (h:Test F) (E:ℝ):(molecule 8 4 nuclei).energy F-(∫x,gradSqOf 7 F x)/2-(∫x,vv (x 7)*F x^2)-(∫x,rp x*F x^2)-E*(∫x,F x^2)=∫y,((molecule 7 4 nuclei).energy (fun z=>F (jn z y))-E*∫z,F (jn z y)^2):=by
  unfold Particles.energy
  --> ⊢ (((∫ (x : Fin 8 → Space), kinetic (molecule 8 4 nuclei).mass F x + (molecule 8 4 nuclei).potential x * F x ^ 2) - … - …) - ∫ (x : Config 8), rp x * F x ^ 2) - E * ∫ (x : Config 8), F x ^ 2 = ∫ (y : Space), (∫ (x : Fin 7 → Space), kinetic (molecule 7 4 nuclei).mass (fun z => F (jn z y)) x + (molecule 7 4 nuclei).potential x * (fun z => F (jn z y)) x ^ 2) - …
  rw [←integral_div,←integral_const_mul]
  --> ⊢ (((… - ∫ (a : Config 8), gradSqOf 7 F a / 2) - …) - ∫ (x : Config 8), rp x * F x ^ 2) - ∫ (a : Config 8), E * F a ^ 2 = …
  iterate 4 rw [←integral_sub (by fun_prop) (by fun_prop)]
  --> ⊢ ∫ (a : Fin 8 → Space), kinetic (molecule 8 4 nuclei).mass F a + (molecule 8 4 nuclei).potential a * F a ^ 2 - gradSqOf 7 F a / 2 - vv (a 7) * F a ^ 2 - rp a * F a ^ 2 - E * F a ^ 2 = …
  rw [fub (by fun_prop)]
  --> ⊢ ∫ (y : Space) (z : Config 7), kinetic (molecule 8 4 nuclei).mass F (jn z y) + (molecule 8 4 nuclei).potential (jn z y) * F (jn z y) ^ 2 - gradSqOf 7 F (jn z y) / 2 - vv (jn z y 7) * F (jn z y) ^ 2 - rp (jn z y) * F (jn z y) ^ 2 - E * F (jn z y) ^ 2 = …
  congr 1;ext y
  --> y : Space  ⊢ ∫ (z : Config 7), … = …
  have t:=ts h y
  --> t : Test fun z => F (jn z y)
  have i (f) (t:Test f):Integrable fun z=>kinetic (molecule 7 4 nuclei).mass f z+(molecule 7 4 nuclei).potential z*f z^2:=by fun_prop
  rw [←integral_const_mul,←integral_sub (i _ t) ((t.pow 2).const_mul E).integrable]
  --> ⊢ … = ∫ (a : Fin 7 → Space), kinetic (molecule 7 4 nuclei).mass (fun z => F (jn z y)) a + (molecule 7 4 nuclei).potential a * F (jn a y) ^ 2 - E * F (jn a y) ^ 2
  congr 1;ext z
  --> z : Config 7
  --> ⊢ … = kinetic (molecule 7 4 nuclei).mass (fun z => F (jn z y)) z + (molecule 7 4 nuclei).potential z * F (jn z y) ^ 2 - E * F (jn z y) ^ 2
  simp only [kinetic_eq,pot,gs h,j7]
  --> ⊢ ∑ i, gradSqOf i F (jn z y) / (2 * (molecule 8 4 nuclei).mass i) + ((molecule 7 4 nuclei).potential z + vv y + rp (jn z y)) * F (jn z y) ^ 2 - gradSqOf 7 F (jn z y) / 2 - vv y * F (jn z y) ^ 2 - rp (jn z y) * F (jn z y) ^ 2 - E * F (jn z y) ^ 2 = ∑ x, gradSqOf x.castSucc F (jn z y) / (2 * (molecule 7 4 nuclei).mass x) + … - E * F (jn z y) ^ 2
  rw [Fin.sum_univ_castSucc]
  --> ⊢ ∑ i, gradSqOf i.castSucc F (jn z y) / (2 * (molecule 8 4 nuclei).mass i.castSucc) + gradSqOf (Fin.last 7) F (jn z y) / (2 * (molecule 8 4 nuclei).mass (Fin.last 7)) + … - gradSqOf 7 F (jn z y) / 2 - vv y * F (jn z y) ^ 2 - rp (jn z y) * F (jn z y) ^ 2 - E * F (jn z y) ^ 2 = …
  simp only [molecule,show Fin.last 7=7 from rfl]
  --> ⊢ ∑ i, gradSqOf i.castSucc F (jn z y) / (2 * 1) + gradSqOf 7 F (jn z y) / (2 * 1) + (coulomb nuclei z + nuclearRepulsion nuclei + vv y + rp (jn z y)) * F (jn z y) ^ 2 - gradSqOf 7 F (jn z y) / 2 - vv y * F (jn z y) ^ 2 - rp (jn z y) * F (jn z y) ^ 2 - E * F (jn z y) ^ 2 = ∑ x, gradSqOf x.castSucc F (jn z y) / (2 * 1) + (coulomb nuclei z + nuclearRepulsion nuclei) * F (jn z y) ^ 2 - E * F (jn z y) ^ 2
  ring
lemma upq:quantity≤61.44375:=by
  have a:=(regular_molecule 7 4 nuclei).le_groundEnergy_iff.1 le_rfl
  --> a : AtLeast (molecule 7 4 nuclei) (molecule 7 4 nuclei).groundEnergy
  suffices (molecule 7 4 nuclei).groundEnergy-61.44375≤(molecule 8 4 nuclei).groundEnergy by unfold quantity;/-> this : (molecule 7 4 nuclei).groundEnergy - 61.44375 ≤ (molecule 8 4 nuclei).groundEnergy  ⊢ (molecule 7 4 nuclei).groundEnergy - (molecule 8 4 nuclei).groundEnergy ≤ 61.44375 -/ linarith
  refine (regular_molecule _ _ _).le_groundEnergy_iff.2 fun F h p=>?_
  --> F : (Fin 8 → Space) → ℝ;  h : Test F;  p : (molecule 8 4 nuclei).Allowed F
  --> ⊢ ((molecule 7 4 nuclei).groundEnergy - 61.44375) * ∫ (x : Fin 8 → Space), F x ^ 2 ≤ (molecule 8 4 nuclei).energy F
  have s:=(spl h (molecule 7 4 nuclei).groundEnergy).ge.trans' (integral_nonneg fun y=>sub_nonneg.2 (a _ (ts h y) (by
    --> y : Space  ⊢ (molecule 7 4 nuclei).Allowed fun z => F (jn z y)
    intro i j n s z
    --> i j : Fin 7;  n : i ≠ j;  s : ↑i < 4 ↔ ↑j < 4;  z : Fin 7 → Space
    --> ⊢ (fun z => F (jn z y)) (z ∘ ⇑(Equiv.swap i j)) = -(fun z => F (jn z y)) z
    refine Eq.trans (congrArg F (funext fun l=>?_)) (p i.castSucc j.castSucc (by simpa) s (jn z y))
    --> l : Fin 8  ⊢ jn (z ∘ ⇑(Equiv.swap i j)) y l = (jn z y ∘ ⇑(Equiv.swap i.castSucc j.castSucc)) l
    refine Fin.lastCases ?_ (fun l=>?_) l
    --> ⊢ jn (z ∘ ⇑(Equiv.swap i j)) y (Fin.last 7) = (jn z y ∘ ⇑(Equiv.swap i.castSucc j.castSucc)) (Fin.last 7)
    · have:∀l:Fin 7,7≠l.castSucc:=by decide
      simp [Equiv.swap_apply_def,this]
    --> l : Fin 7
    --> ⊢ jn (z ∘ ⇑(Equiv.swap i j)) y l.castSucc = (jn z y ∘ ⇑(Equiv.swap i.castSucc j.castSucc)) l.castSucc
    · simp [(Fin.castSucc_injective 7).swap_apply])))
  --> s : 0 ≤ (((molecule 8 4 nuclei).energy F - (∫ (x : Config 8), gradSqOf 7 F x) / 2 - ∫ (x : Config 8), vv (x 7) * F x ^ 2) - ∫ (x : Config 8), rp x * F x ^ 2) - (molecule 7 4 nuclei).groundEnergy * ∫ (x : Config 8), F x ^ 2
  have r:0≤∫x,rp x*F x^2:=by unfold rp;/-> ⊢ 0 ≤ ∫ (x : Config 8), (∑ l, 1 / ‖x 7 - x l.castSucc‖) * F x ^ 2 -/ positivity
  linarith [lastb F h p]
lemma loq:0≤quantity := …  -- left out, as it's proved elsewhere
theorem main : Facts → Claim (0) ∧ ¬Claim (61.4438) :=
  fun _=>⟨loq,fun h=>by unfold Claim at h;/-> h : 61.4438 ≤ quantity  ⊢ False -/ linarith [upq]⟩
end
```
